# Energy of MgHe¹⁰⁺ with its nuclei 1.3 bohr apart: bounds proved in Lean

## Problem

I want rigorous lower and upper bounds on the ground-state energy of MgHe¹⁰⁺ with its nuclei 1.3 bohr apart, in hartree. It has 4 electrons, whose total spin is free. The Hamiltonian is the nonrelativistic Coulomb one, with fixed point nuclei, and the energy includes their repulsion. The Lean file below gives their positions in bohr.

## Result

The exact value is between -169.6025 and -149.9434. The bounds differ by 12% of the size of the lower one.

## The claim in Lean 4

```lean
import Mathlib

open MeasureTheory

abbrev Space := EuclideanSpace ℝ (Fin 3)

/-- `N` quantum particles: their masses, their potential energy, and a condition on their wave function. -/
structure Particles (N : ℕ) where
  mass : Fin N → ℝ
  potential : (Fin N → Space) → ℝ
  Allowed : ((Fin N → Space) → ℝ) → Prop

def Particles.IsState {N : ℕ} (S : Particles N) (ψ : (Fin N → Space) → ℝ) : Prop :=
  ContDiff ℝ (⊤ : ℕ∞) ψ ∧ HasCompactSupport ψ ∧ S.Allowed ψ ∧ ∫ x, ψ x ^ 2 = 1

noncomputable def kinetic {N : ℕ} (mass : Fin N → ℝ) (ψ : (Fin N → Space) → ℝ)
    (x : Fin N → Space) : ℝ :=
  ∑ i, ∑ k, fderiv ℝ ψ x (Pi.single i (EuclideanSpace.single k 1)) ^ 2 / (2 * mass i)

noncomputable def Particles.energy {N : ℕ} (S : Particles N) (ψ : (Fin N → Space) → ℝ) : ℝ :=
  ∫ x, (kinetic S.mass ψ x + S.potential x * ψ x ^ 2)

noncomputable def Particles.groundEnergy {N : ℕ} (S : Particles N) : ℝ :=
  sInf (S.energy '' {ψ | S.IsState ψ})

/-- The Pauli principle for electrons, of which the first `up` have spin up and the rest spin down. -/
def Pauli {N : ℕ} (up : ℕ) (ψ : (Fin N → Space) → ℝ) : Prop :=
  ∀ i j : Fin N, i ≠ j → (i.val < up ↔ j.val < up) → ∀ x, ψ (x ∘ Equiv.swap i j) = -ψ x

/-- The Coulomb energy of electrons at `x`, among nuclei given as (charge, position). -/
noncomputable def coulomb {N : ℕ} (nuclei : List (ℝ × Space)) (x : Fin N → Space) : ℝ :=
  ∑ i, ((∑ j ∈ Finset.Iio i, 1 / ‖x i - x j‖) - (nuclei.map fun n => n.1 / ‖x i - n.2‖).sum)

/-- The Coulomb repulsion of the nuclei, with each pair counted once. -/
noncomputable def nuclearRepulsion : List (ℝ × Space) → ℝ
  | [] => 0
  | n :: rest => (rest.map fun m => n.1 * m.1 / ‖n.2 - m.2‖).sum + nuclearRepulsion rest

/-- `N` electrons, `up` of them with spin up, among fixed nuclei. -/
noncomputable def molecule (N up : ℕ) (nuclei : List (ℝ × Space)) : Particles N where
  mass _ := 1
  potential x := coulomb nuclei x + nuclearRepulsion nuclei
  Allowed := Pauli up

/-- The same particles, with a further condition on their wave function. -/
def Particles.restrict {N : ℕ} (S : Particles N) (P : ((Fin N → Space) → ℝ) → Prop) : Particles N :=
  { S with Allowed := fun ψ => S.Allowed ψ ∧ P ψ }

/-- The same particles, with `V` added to their potential energy. -/
def Particles.perturb {N : ℕ} (S : Particles N) (V : (Fin N → Space) → ℝ) : Particles N :=
  { S with potential := fun x => S.potential x + V x }

/-- The energy levels, by the min-max principle. They are counted from 0, with multiplicity. -/
noncomputable def Particles.level {N : ℕ} (S : Particles N) (k : ℕ) : ℝ :=
  sInf {E | ∃ ψ : Fin (k + 1) → (Fin N → Space) → ℝ, ∀ c : Fin (k + 1) → ℝ, ∑ a, c a ^ 2 = 1 →
    S.IsState (∑ a, c a • ψ a) ∧ S.energy (∑ a, c a • ψ a) ≤ E}

noncomputable def mean {N : ℕ} (f ψ : (Fin N → Space) → ℝ) : ℝ :=
  ∫ x, f x * ψ x ^ 2

/-- The value of `A` in the ground state, or its least value if there are several: the lower limit of
`A ψ` as the energy of `ψ` tends to the lowest. -/
noncomputable def Particles.groundValue {N : ℕ} (S : Particles N) (A : ((Fin N → Space) → ℝ) → ℝ) : ℝ :=
  sSup {a | ∃ ε > 0, ∀ ψ, S.IsState ψ → S.energy ψ ≤ S.groundEnergy + ε → a ≤ A ψ}

noncomputable def nuclei : List (ℝ × Space) :=
  [(12, !₂[0, 0, -0.186]), (2, !₂[0, 0, 1.114])]

noncomputable def quantity : ℝ :=
  (molecule 4 2 nuclei).groundEnergy

def Claim (bound : ℝ) : Prop :=
  bound ≤ quantity
```

## Numerical facts

These assertions were checked in ball arithmetic. The proof assumes them, as the proposition `Facts` about exact real numbers, with their definitions in the namespace `Numerics`. A body of `...` stands for an array in the certificate.

```python
# Left out here: 41 repetitive lines, which define qm_avg_inv, qm_avg_inv_sq, qm_avg_sq_div, qm_avg_inv_inv, qm_eliminate, qm_choices, qm_swap, qm_perms, qm_perm, qm_perm_sign, nn.

def aa(n: Nat, i: Nat) -> Real: ...
def zz(n: Nat, i: Nat) -> Real: ...
def cc(n: Nat) -> Real: ...
assert all(0 < aa(n,i) for n in range(250) for i in range(4))
def mA(n: Nat, i: Nat, j: Nat) -> Real:
    return aa(n,i) if i == j else 0
def mS(n: Nat, i: Nat, k: Nat) -> Real:
    return zz(n,i) if k == 2 else 0
def nZ(a: Nat) -> Real:
    return real(12) if a == 0 else real(2)
def nX(a: Nat, k: Nat) -> Real:
    return (-0.186 if a == 0 else 1.114) if k == 2 else real(0)
def elt(a: Nat, b: Nat, p: Nat) -> Real:
    @table(4,4)
    def B(i: Nat, j: Nat) -> Real:
        return mA(b,qm_perm(4,2,p,i),qm_perm(4,2,p,j))
    def t(i: Nat, k: Nat) -> Real:
        return mS(b,qm_perm(4,2,p,i),k)
    def K0(i: Nat, j: Nat) -> Real:
        return mA(a,i,j)+B(i,j)
    @table(4,4)
    def K1(i: Nat, j: Nat) -> Real:
        return qm_eliminate(0,i,j,K0(i,j),K0(i,0),K0(0,j),K0(0,0))
    @table(4,4)
    def K2(i: Nat, j: Nat) -> Real:
        return qm_eliminate(1,i,j,K1(i,j),K1(i,1),K1(1,j),K1(1,1))
    @table(4,4)
    def K3(i: Nat, j: Nat) -> Real:
        return qm_eliminate(2,i,j,K2(i,j),K2(i,2),K2(2,j),K2(2,2))
    @table(4,4)
    def K4(i: Nat, j: Nat) -> Real:
        return qm_eliminate(3,i,j,K3(i,j),K3(i,3),K3(3,j),K3(3,3))
    @table(4,3)
    def m(i: Nat, k: Nat) -> Real:
        return sum(K4(i,j)*sum(mA(a,j,l)*mS(a,l,k)+B(j,l)*t(l,k) for l in range(4)) for j in range(4))
    return exp(sum((mS(a,i,k)-t(i,k))*sum(mA(a,i,j)*(m(j,k)-mS(a,j,k)) for j in range(4)) for i in range(4) for k in range(3)))*sqrt(pi**4/(K0(0,0)*K1(1,1)*K2(2,2)*K3(3,3)))**3*(sum(3*sum(mA(a,i,j)*sum(K4(j,l)*B(i,l) for l in range(4)) for j in range(4))-2*sum(sum(mA(a,i,j)*(m(j,k)-mS(a,j,k)) for j in range(4))**2 for k in range(3)) for i in range(4))+(sum(sum(qm_avg_inv(K4(i,i)-K4(i,j)-K4(j,i)+K4(j,j),sum((m(i,k)-m(j,k))**2 for k in range(3))) for j in range(i))-sum(nZ(c)*qm_avg_inv(K4(i,i),sum((m(i,k)-nX(c,k))**2 for k in range(3))) for c in range(2)) for i in range(4))+240/13)+149.9434)
assert sum(4*cc(a)*cc(b)*sum(qm_perm_sign(4,2,p)*elt(a,b,p) for p in range(4)) for a in range(250) for b in range(250)) < 0
```

The certificate's arrays, by value or by size: nn = 250; aa: 250 × 4; zz: 250 × 4; cc: 250.

## Proof

Comments that start with `-->` or `/->` are Lean's own output: what is new in the first goal and its hypotheses before the next tactic, apart from very long entries. In them, … is a subterm that hasn't changed since that goal or hypothesis was last shown.

```lean
-- Left out here: 1226 repetitive declarations (Config, unit, unitOf, …, molecule_potential_comp).
section
open QM
noncomputable section
def pP (s:ℝ):ℝ := 7731*s^3/5000 + 2113*s^2/625 + 44699*s/5000 + 1
def pQ (s:ℝ):ℝ := 12277*s^4/5000 + s^3/100 + s^2/100 + 227581*s/10000 + 169/100
def pN (s:ℝ):ℝ := -7731*s^4/5000 - 383861*s^3/500000 - 403281*s^2/125000 + 7054131*s/500000 + 169/100
def pD (s:ℝ):ℝ := 4674006497*s^6/2500000000 + 4941417087*s^5/312500000 - 523663542361*s^4/2500000000 - 155691923341*s^3/2500000000 - 96884259711*s^2/1250000000 - 68365739*s/6250000 - 730911311/50000000
lemma dN (s:ℝ): HasDerivAt pN (-7731*s^3/1250 - 1151583*s^2/500000 - 403281*s/62500 + 7054131/500000) s := by
 refine ((((((hasDerivAt_const s (169/100:ℝ)).fun_add ((hasDerivAt_pow 1 s).const_mul (7054131/500000:ℝ))).fun_add ((hasDerivAt_pow 2 s).const_mul (-403281/125000:ℝ))).fun_add ((hasDerivAt_pow 3 s).const_mul (-383861/500000:ℝ))).fun_add ((hasDerivAt_pow 4 s).const_mul (-7731/5000:ℝ))).congr_deriv (by norm_num <;> ring)).congr_of_eventuallyEq (.of_forall fun x => by simp only [pN]; /-> x : ℝ  ⊢ -7731 * x ^ 4 / 5000 - 383861 * x ^ 3 / 500000 - 403281 * x ^ 2 / 125000 + 7054131 * x / 500000 + 169 / 100 = 169 / 100 + 7054131 / 500000 * x ^ 1 + -403281 / 125000 * x ^ 2 + -383861 / 500000 * x ^ 3 + -7731 / 5000 * x ^ 4 -/ ring)
lemma dQ (s:ℝ): HasDerivAt pQ (12277*s^3/1250 + 3*s^2/100 + s/50 + 227581/10000) s := by
 refine ((((((hasDerivAt_const s (169/100:ℝ)).fun_add ((hasDerivAt_pow 1 s).const_mul (227581/10000:ℝ))).fun_add ((hasDerivAt_pow 2 s).const_mul (1/100:ℝ))).fun_add ((hasDerivAt_pow 3 s).const_mul (1/100:ℝ))).fun_add ((hasDerivAt_pow 4 s).const_mul (12277/5000:ℝ))).congr_deriv (by norm_num <;> ring)).congr_of_eventuallyEq (.of_forall fun x => by simp only [pQ]; /-> x : ℝ  ⊢ 12277 * x ^ 4 / 5000 + x ^ 3 / 100 + x ^ 2 / 100 + 227581 * x / 10000 + 169 / 100 = 169 / 100 + 227581 / 10000 * x ^ 1 + 1 / 100 * x ^ 2 + 1 / 100 * x ^ 3 + 12277 / 5000 * x ^ 4 -/ ring)
def FF (r d g:ℝ):ℝ := r*(2.016+3*g)*(pQ (r^2)^2+pN (r^2)^2)^2-8*r^3*pD (r^2)^2-8*r*d*((1.3+r)*pP (r^2)*pQ (r^2))^2-(pQ (r^2)^2-pN (r^2)^2)^2*(12-16*r)
def ev:List ℚ→ℝ→ℝ
 | [],_ => 0
 | a::p,x => a+x*ev p x
def st (l:ℚ):ℚ→List ℚ→List ℚ
 | a,[] => [a]
 | a,b::p => (a+l*b)::st l b p
lemma est (l a p x): ev (st l a p) x=a+(x+l)*ev p x := by
 induction p generalizing a with
 | nil => simp [st,ev]
 | cons b p h => simp [st,ev,h]; ring
lemma esh (l:ℚ) (p:List ℚ) (x:ℝ): ev (p.foldr (st l) []) (x-l)=ev p x := by
 induction p <;> simp [ev,est, *]
def lb (h:ℚ):List ℚ→ℚ
 | [] => 0
 | a::p => a+h*min 0 (lb h p)
lemma elb (h:ℚ) (p) (x:ℝ) (a:0≤x) (b:x≤h): lb h p≤ev p x := by
 induction p with
 | nil => simp [lb,ev]
 | cons c p i =>
  simp only [lb,ev]; push_cast
  nlinarith [min_le_left (0:ℝ) (lb h p),min_le_right (0:ℝ) (lb h p)]
lemma c1 (l h:ℚ) (p:List ℚ) (x:ℝ) (a:l≤x) (b:x≤h) (c:0≤lb (h-l) (p.foldr (st l) [])): 0≤ev p x := by
 rw [←esh l]; /-> ⊢ 0 ≤ ev (List.foldr (st l) [] p) (x - ↑l) -/ exact le_trans (by exact_mod_cast c) (elb (h-l) _ _ (by linarith) (by push_cast; /-> ⊢ x - ↑l ≤ ↑h - ↑l -/ linarith))
lemma c2 (l:ℚ) (p:List ℚ) (x:ℝ) (a:l≤x) (c:∀ z∈p.foldr (st l) [],0≤z): 0≤ev p x := by
 rw [←esh l]; generalize p.foldr (st l) []=q at c
 --> q : List ℚ;  c : ∀ z ∈ q, 0 ≤ z  ⊢ 0 ≤ ev q (x - ↑l)
 induction q with
 --> c : ∀ z ∈ [], 0 ≤ z  ⊢ 0 ≤ ev [] (x - ↑l)
 | nil => simp [ev]
 --> z : ℚ;  i : (∀ z ∈ q, 0 ≤ z) → 0 ≤ ev q (x - ↑l);  c : ∀ z_1 ∈ z :: q, 0 ≤ z_1
 --> ⊢ 0 ≤ ev (z :: q) (x - ↑l)
 | cons z q i => exact add_nonneg (by exact_mod_cast c z (by simp)) (mul_nonneg (by linarith) (i fun y h => c y (by simp [h])))
def LL0:List ℚ := [0, 144258840583/1562500000, -9646652914613/97656250000, 715255239004490639/312500000000000, -56991491466126697467/3906250… (a table of numbers)
lemma e0 (r:ℝ): FF r (13/10 - r) (98/125 - 9604*r/15625)=ev LL0 r := by
 simp only [FF,pP,pQ,pN,pD,LL0,ev]; push_cast; ring
set_option maxHeartbeats 2000000 in
lemma f0 (r:ℝ) (l:0≤r) (h:r≤13/10): 0≤FF r (13/10 - r) (98/125 - 9604*r/15625) := by
 rw [e0]
 rcases le_total r (13/20) with h|l
 ·
   rcases le_total r (13/40) with h|l
   ·
     rcases le_total r (13/80) with h|l
     ·
       exact c1 (0) (13/80) _ r (by push_cast; linarith only [l]) (by push_cast; linarith only [h]) (by decide +kernel)
     ·
       exact c1 (13/80) (13/40) _ r (by push_cast; linarith only [l]) (by push_cast; linarith only [h]) (by decide +kernel)
   ·
     rcases le_total r (39/80) with h|l
     ·
       rcases le_total r (13/32) with h|l
       ·
         exact c1 (13/40) (13/32) _ r (by push_cast; linarith only [l]) (by push_cast; linarith only [h]) (by decide +kernel)
       ·
         rcases le_total r (143/320) with h|l
         ·
           exact c1 (13/32) (143/320) _ r (by push_cast; linarith only [l]) (by push_cast; linarith only [h]) (by decide +kernel)
         ·
           rcases le_total r (299/640) with h|l
           ·
             … (30 more lines like those above)
     exact c1 (39/40) (13/10) _ r (by push_cast; linarith only [l]) (by push_cast; linarith only [h]) (by decide +kernel)
def LL1:List ℚ := [0, 301130133083/1562500000, -2104763852113/97656250000, 2102642103611090639/312500000000000, -43651233152601697467/390625… (a table of numbers)
lemma e1 (r:ℝ): FF r (r - 13/10) (98/125 - 9604*r/15625)=ev LL1 r := by
 simp only [FF,pP,pQ,pN,pD,LL1,ev]; push_cast; ring
set_option maxHeartbeats 2000000 in
lemma f1 (r:ℝ) (l:13/10≤r) (h:r≤125/49): 0≤FF r (r - 13/10) (98/125 - 9604*r/15625) := by
 rw [e1]
 --> ⊢ 0 ≤ ev LL1 r
 exact c1 (13/10) (125/49) _ r (by push_cast; linarith only [l]) (by push_cast; linarith only [h]) (by decide +kernel)
def LL2:List ℚ := [0, 61305301109/1562500000, 4826809/125000, 9986701920520559/312500000000000, -1335888867372716163/156250000000000, 385618… (a table of numbers)
lemma e2 (r:ℝ): FF r (r - 13/10) (-98/125)=ev LL2 r := by
 simp only [FF,pP,pQ,pN,pD,LL2,ev]; push_cast; ring
set_option maxHeartbeats 2000000 in
lemma f2 (r:ℝ) (l:125/49≤r) : 0≤FF r (r - 13/10) (-98/125) := by
 rw [e2]
 --> ⊢ 0 ≤ ev LL2 r
 exact c2 (125/49) _ r (by push_cast; linarith only [l]) (by decide +kernel)
end
end

-- Module Lo
section
open QM
noncomputable section
def nA:Space := !₂[0,0,-0.186]
def nB:Space := !₂[0,0,1.114]
lemma nAB: ‖nA-nB‖=1.3 := by
 rw [EuclideanSpace.norm_eq,Real.sqrt_eq_iff_mul_self_eq_of_pos (by norm_num)]
 --> ⊢ 1.3 * 1.3 = ∑ i, ‖(nA - nB).ofLp i‖ ^ 2
 simp [nA,nB,Fin.sum_univ_three]; /-> ⊢ 1.3 * 1.3 = (-0.186 - 1.114) ^ 2 -/ norm_num
def gg (r:ℝ):ℝ := max (0.784-0.614656*r) (-0.784)
lemma gp (a b d:ℝ) (ha:0≤a) (hb:0≤b) (h:0<d) (l:d≤a+b): gg a+gg b≤1/d := by
 have : 0<1/d := by positivity
 have : 1.568-0.614656*d≤1/d := by rw [le_div_iff₀ h]; /-> ⊢ (1.568 - 0.614656 * d) * d ≤ 1 -/ nlinarith [sq_nonneg (0.784*d-1)]
 simp only [gg,max_def]; /-> ⊢ ((if 0.784 - 0.614656 * a ≤ -0.784 then -0.784 else 0.784 - 0.614656 * a) + if 0.784 - 0.614656 * b ≤ -0.784 then -0.784 else 0.784 - 0.614656 * b) ≤ 1 / d -/ split_ifs <;> linarith
def pM (s:ℝ) := pQ s^2+pN s^2
lemma mp (r:ℝ): 0<pM (r^2) := by unfold pM pQ; /-> ⊢ 0 < (12277 * (r ^ 2) ^ 4 / 5000 + (r ^ 2) ^ 3 / 100 + (r ^ 2) ^ 2 / 100 + 227581 * r ^ 2 / 10000 + 169 / 100) ^ 2 + pN (r ^ 2) ^ 2 -/ positivity
def co (s:ℝ) := 2*pN s*pQ s/pM s
def si (s:ℝ) := (pQ s^2-pN s^2)/pM s
lemma cs (r:ℝ): co (r^2)^2+si (r^2)^2=1 := by
 have := mp r
 --> this : 0 < pM (r ^ 2)
 unfold co si; field_simp; unfold pM; /-> ⊢ 2 ^ 2 * pN (r ^ 2) ^ 2 * pQ (r ^ 2) ^ 2 + (pQ (r ^ 2) ^ 2 - pN (r ^ 2) ^ 2) ^ 2 = (pQ (r ^ 2) ^ 2 + pN (r ^ 2) ^ 2) ^ 2 -/ ring
lemma ds (s:ℝ) (h:pM s≠0): HasDerivAt co (2*pD s/pM s*si s) s ∧ HasDerivAt si (-(2*pD s/pM s)*co s) s := by
 obtain ⟨a,b,n,q,e⟩: ∃ a b,HasDerivAt pN a s ∧ HasDerivAt pQ b s ∧ pD s=a*pQ s-pN s*b := ⟨_,_,dN s,dQ s,by unfold pD pQ pN; ring⟩
 have m := (q.fun_pow 2).fun_add (n.fun_pow 2)
 --> m : HasDerivAt (fun i => pQ i ^ 2 + pN i ^ 2) (↑2 * pQ s ^ (2 - 1) * b + ↑2 * pN s ^ (2 - 1) * a) s
 refine ⟨(((n.const_mul 2).fun_mul q).fun_div m h).congr_deriv ?_,(((q.fun_pow 2).fun_sub (n.fun_pow 2)).fun_div m h).congr_deriv ?_⟩
 --> ⊢ ((2 * a * pQ s + 2 * pN s * b) * (pQ s ^ 2 + pN s ^ 2) - 2 * pN s * pQ s * (↑2 * pQ s ^ (2 - 1) * b + ↑2 * pN s ^ (2 - 1) * a)) / (pQ s ^ 2 + pN s ^ 2) ^ 2 = 2 * pD s / pM s * si s
 all_goals (unfold pM at h; norm_num [e,co,si,pM]; field_simp; ring)
lemma key (r d:ℝ) (h:0<r) (hd:0<d) (l:|1.3-r|≤d): 2*r^2*(2*pD (r^2)/pM (r^2))^2+co (r^2)^2*(2/d)+si (r^2)^2*(12/r-16)≤2.016+3*gg r := by
 have m := mp r
 --> m : 0 < pM (r ^ 2)
 obtain ⟨g,hg,H⟩: ∃ g≤gg r,0≤FF r |1.3-r| g := by
  rcases le_total r 1.3 with a|a
  --> a : r ≤ 1.3
  · refine ⟨_,le_max_left _ _,(f0 r h.le (by linarith)).trans_eq ?_⟩
    --> ⊢ FF r (13 / 10 - r) (98 / 125 - 9604 * r / 15625) = FF r |1.3 - r| (0.784 - 0.614656 * r)
    rw [abs_of_nonneg (by linarith)]; /-> ⊢ FF r (13 / 10 - r) (98 / 125 - 9604 * r / 15625) = FF r (1.3 - r) (0.784 - 0.614656 * r) -/ congr 1 <;> ring
  --> a : 1.3 ≤ r
  rw [abs_of_nonpos (by linarith)]
  --> ⊢ ∃ g ≤ gg r, 0 ≤ FF r (-(1.3 - r)) g
  rcases le_total r (125/49) with b|b
  --> b : r ≤ 125 / 49
  · exact ⟨_,le_max_left _ _,(f1 r (by linarith) b).trans_eq (by congr 1 <;> ring)⟩
  --> b : 125 / 49 ≤ r
  · exact ⟨_,le_max_right _ _,(f2 r b).trans_eq (by congr 1 <;> ring)⟩
 have z := abs_nonneg (1.3-r)
 --> z : 0 ≤ |1.3 - r|
 have e: co (r^2)^2=|1.3-r|^2*(2*(1.3+r)*pP (r^2)*pQ (r^2)/pM (r^2))^2 := by
  have : pN (r^2)=(1.3-r)*(1.3+r)*pP (r^2) := by unfold pN pP; /-> ⊢ -7731 * (r ^ 2) ^ 4 / 5000 - 383861 * (r ^ 2) ^ 3 / 500000 - 403281 * (r ^ 2) ^ 2 / 125000 + 7054131 * r ^ 2 / 500000 + 169 / 100 = (1.3 - r) * (1.3 + r) * (7731 * (r ^ 2) ^ 3 / 5000 + 2113 * (r ^ 2) ^ 2 / 625 + 44699 * r ^ 2 / 5000 + 1) -/ ring
  rw [sq_abs,co,this]; /-> ⊢ (2 * ((1.3 - r) * (1.3 + r) * pP (r ^ 2)) * pQ (r ^ 2) / pM (r ^ 2)) ^ 2 = (1.3 - r) ^ 2 * … -/ ring
 generalize |1.3-r|=t at *
 --> t : ℝ;  l : t ≤ d;  H : 0 ≤ FF r t g;  z : 0 ≤ t
 --> e : co (r ^ 2) ^ 2 = t ^ 2 * (2 * (1.3 + r) * pP (r ^ 2) * pQ (r ^ 2) / pM (r ^ 2)) ^ 2
 have a: t^2*(2/d)≤2*t := by rw [←mul_div_assoc,div_le_iff₀ hd]; /-> ⊢ t ^ 2 * 2 ≤ 2 * t * d -/ nlinarith only [z,l]
 have b: 0≤2.016+3*g-2*r^2*(2*pD (r^2)/pM (r^2))^2-2*t*(2*(1.3+r)*pP (r^2)*pQ (r^2)/pM (r^2))^2-si (r^2)^2*(12/r-16) := by
  refine (div_nonneg H (by positivity : 0≤r*pM (r^2)^2)).trans_eq ?_
  --> ⊢ FF r t g / (r * pM (r ^ 2) ^ 2) = …
  rw [FF,←pM,si]; field_simp; /-> ⊢ r * ((2.016 + 3 * g) * pM (r ^ 2) ^ 2 - r ^ 2 * 8 * pD (r ^ 2) ^ 2 - 8 * t * (1.3 + r) ^ 2 * pP (r ^ 2) ^ 2 * pQ (r ^ 2) ^ 2) - (pQ (r ^ 2) ^ 2 - pN (r ^ 2) ^ 2) ^ 2 * (12 - r * 16) = r * ((2.016 + 3 * g) * pM (r ^ 2) ^ 2 - r ^ 2 * pD (r ^ 2) ^ 2 * 2 ^ 3 - t * (1.3 + r) ^ 2 * pP (r ^ 2) ^ 2 * pQ (r ^ 2) ^ 2 * 2 ^ 3) - (pQ (r ^ 2) ^ 2 - pN (r ^ 2) ^ 2) ^ 2 * (12 - r * 16) -/ ring
 rw [e]
 --> ⊢ … + t ^ 2 * (2 * (1.3 + r) * pP (r ^ 2) * pQ (r ^ 2) / pM (r ^ 2)) ^ 2 * (2 / d) + si (r ^ 2) ^ 2 * (12 / r - 16) ≤ 2.016 + 3 * gg r
 linear_combination b+3*hg+(2*(1.3+r)*pP (r^2)*pQ (r^2)/pM (r^2))^2*a
def vv (x:Space):ℝ := -12/‖x-nA‖+ -2/‖x-nB‖+3*gg ‖x-nA‖
lemma wv: Weight vv := by
 have : Tempered fun x:Space => gg ‖x-nA‖ := by unfold gg; /-> ⊢ Tempered fun x => max (0.784 - 0.614656 * ‖x - nA‖) (-0.784) -/ fun_prop
 have := this.weight
 --> this : Weight fun x => gg ‖x - nA‖
 exact Weight.add (by fun_prop) (by unfold gg; /-> ⊢ Weight fun x => 3 * max (0.784 - 0.614656 * ‖x - nA‖) (-0.784) -/ fun_prop)
def CC (x:Space) := co (‖x-nA‖^2)
def SS (x:Space) := si (‖x-nA‖^2)
lemma sm: ContDiff ℝ (⊤:ℕ∞) fun x:Space => ‖x-nA‖^2 := (contDiff_id.sub contDiff_const).norm_sq ℝ
lemma sc: ContDiff ℝ (⊤:ℕ∞) CC ∧ ContDiff ℝ (⊤:ℕ∞) SS := by
 have n := (by unfold pN; fun_prop : ContDiff ℝ (⊤:ℕ∞) pN).comp sm
 --> n : ContDiff ℝ (↑⊤) (pN ∘ fun x => ‖x - nA‖ ^ 2)
 have q := (by unfold pQ; fun_prop : ContDiff ℝ (⊤:ℕ∞) pQ).comp sm
 --> q : ContDiff ℝ (↑⊤) (pQ ∘ fun x => ‖x - nA‖ ^ 2)
 have m := (q.pow 2).add (n.pow 2)
 --> m : ContDiff ℝ ↑⊤ fun x => (pQ ∘ fun x => ‖x - nA‖ ^ 2) x ^ 2 + (pN ∘ fun x => ‖x - nA‖ ^ 2) x ^ 2
 exact ⟨((contDiff_const.mul n).mul q).div m fun x => (mp _).ne',((q.pow 2).sub (n.pow 2)).div m fun x => (mp _).ne'⟩
def ph (x:Space) := Real.exp (-12*‖x-nA‖)*CC x
lemma ob (u:Space→ℝ) (hu:Test u): -20.016*∫ x,u x^2≤form₁ vv u u+3*12^5/(8*Real.pi)*(∫ x,ph x*u x)^2 := by
 obtain ⟨a,ea,ha⟩: ∃ a,a=(fun x => CC x*u x) ∧ Test a := ⟨_,rfl,hu.smooth_mul sc.1⟩
 obtain ⟨b,eb,hb⟩: ∃ a,a=(fun x => SS x*u x) ∧ Test a := ⟨_,rfl,hu.smooth_mul sc.2⟩
 have w := wv
 --> w : Weight vv
 have A := hydrogen_gap (Z:=12) (by norm_num) nA ha
 --> A : (-12 ^ 2 / 8 * ∫ (x : Space), a x ^ 2) - 3 * 12 ^ 5 / (8 * Real.pi) * (∫ (x : Space), Real.exp (-12 * ‖x - nA‖) * a x) ^ 2 ≤ form₁ (fun x => -12 / ‖x - nA‖) a a
 have B := coulomb_le hb nB 2
 --> B : 2 * 2 * ∫ (x : Space), 1 / ‖x - nB‖ * b x ^ 2 ≤ (∫ (x : Space), gradSq b x) + 2 ^ 2 * ∫ (x : Space), b x ^ 2
 have H: ∫ x,(gradSq a x/2+ -12/‖x-nA‖*a x^2+18*a x^2+gradSq b x/2+(-2)*(1/‖x-nB‖*b x^2)+2*b x^2) ≤ ∫ x,(gradSq u x/2+vv x*u x^2+20.016*u x^2) := by
  refine integral_mono_ae (by fun_prop) (by fun_prop) ?_
  --> ⊢ (fun x => …) ≤ᵐ[volume] fun x => …
  filter_upwards [volume.ae_ne nA,volume.ae_ne nB] with x xa xb
  --> x : Space;  xa : x ≠ nA;  xb : x ≠ nB
  --> ⊢ gradSq a x / 2 + -12 / ‖x - nA‖ * a x ^ 2 + 18 * a x ^ 2 + gradSq b x / 2 + -2 * (1 / ‖x - nB‖ * b x ^ 2) + 2 * b x ^ 2 ≤ gradSq u x / 2 + vv x * u x ^ 2 + 20.016 * u x ^ 2
  have K := key ‖x-nA‖ ‖x-nB‖ (norm_sub_pos_iff.2 xa) (norm_sub_pos_iff.2 xb) (by
   --> ⊢ |1.3 - ‖x - nA‖| ≤ ‖x - nB‖
   have := abs_norm_sub_norm_le (nA-nB) (nA-x)
   --> this : |‖nA - nB‖ - ‖nA - x‖| ≤ ‖nA - nB - (nA - x)‖
   rwa [nAB,sub_sub_sub_cancel_left,norm_sub_rev nA] at this)
  --> K : 2 * ‖x - nA‖ ^ 2 * (2 * pD (‖x - nA‖ ^ 2) / pM (‖x - nA‖ ^ 2)) ^ 2 + co (‖x - nA‖ ^ 2) ^ 2 * (2 / ‖x - nB‖) + si (‖x - nA‖ ^ 2) ^ 2 * (12 / ‖x - nA‖ - 16) ≤ 2.016 + 3 * gg ‖x - nA‖
  obtain ⟨c,s⟩ := ds _ (mp ‖x-nA‖).ne'
  --> c : HasDerivAt co (2 * pD (‖x - nA‖ ^ 2) / pM (‖x - nA‖ ^ 2) * si (‖x - nA‖ ^ 2)) (‖x - nA‖ ^ 2)
  --> s : HasDerivAt si (-(2 * pD (‖x - nA‖ ^ 2) / pM (‖x - nA‖ ^ 2)) * co (‖x - nA‖ ^ 2)) (‖x - nA‖ ^ 2)
  have n := sm.differentiable (by simp) x
  --> n : DifferentiableAt ℝ (fun x => ‖x - nA‖ ^ 2) x
  have c' (v): pd v CC x=_ := pd_comp (f:=fun x:Space => ‖x-nA‖^2) c n
  --> c' : ∀ (v : Space), pd v CC x = 2 * pD (‖x - nA‖ ^ 2) / pM (‖x - nA‖ ^ 2) * si (‖x - nA‖ ^ 2) * pd v (fun x => ‖x - nA‖ ^ 2) x
  have s' (v): pd v SS x=_ := pd_comp (f:=fun x:Space => ‖x-nA‖^2) s n
  --> s' : ∀ (v : Space), pd v SS x = -(2 * pD (‖x - nA‖ ^ 2) / pM (‖x - nA‖ ^ 2)) * co (‖x - nA‖ ^ 2) * pd v (fun x => ‖x - nA‖ ^ 2) x
  have e := cs ‖x-nA‖
  --> e : co (‖x - nA‖ ^ 2) ^ 2 + si (‖x - nA‖ ^ 2) ^ 2 = 1
  generalize 2*pD (‖x-nA‖^2)/pM (‖x-nA‖^2)=t at *
  --> t : ℝ;  K : 2 * ‖x - nA‖ ^ 2 * t ^ 2 + … + … ≤ 2.016 + 3 * gg ‖x - nA‖
  --> c : HasDerivAt co (t * si (‖x - nA‖ ^ 2)) (‖x - nA‖ ^ 2)
  --> s : HasDerivAt si (-t * co (‖x - nA‖ ^ 2)) (‖x - nA‖ ^ 2)
  --> c' : ∀ (v : Space), pd v CC x = t * si (‖x - nA‖ ^ 2) * pd v (fun x => ‖x - nA‖ ^ 2) x
  --> s' : ∀ (v : Space), pd v SS x = -t * co (‖x - nA‖ ^ 2) * pd v (fun x => ‖x - nA‖ ^ 2) x
  have N: ‖x-nA‖^2=∑ k,(x k-nA k)^2 := by simp [EuclideanSpace.norm_sq_eq]
  have G: gradSq a x+gradSq b x=(CC x^2+SS x^2)*(gradSq u x+4*t^2*u x^2*∑ k,(x k-nA k)^2) := by
   simp only [gradSq,ea,eb,pd_mul (sc.1.differentiable (by simp) x) hu.differentiableAt,pd_mul (sc.2.differentiable (by simp) x) hu.differentiableAt,c',s',pd_norm_sq,Fin.sum_univ_three]
   simp only [CC,SS]; ring
  rw [←N,CC,SS,e] at G
  --> G : gradSq a x + gradSq b x = 1 * (gradSq u x + 4 * t ^ 2 * u x ^ 2 * ‖x - nA‖ ^ 2)
  rw [congrFun ea x,congrFun eb x,vv,CC,SS]
  --> ⊢ gradSq a x / 2 + -12 / ‖x - nA‖ * (co (‖x - nA‖ ^ 2) * u x) ^ 2 + 18 * (co (‖x - nA‖ ^ 2) * u x) ^ 2 + gradSq b x / 2 + -2 * (1 / ‖x - nB‖ * (si (‖x - nA‖ ^ 2) * u x) ^ 2) + 2 * (si (‖x - nA‖ ^ 2) * u x) ^ 2 ≤ gradSq u x / 2 + (-12 / ‖x - nA‖ + -2 / ‖x - nB‖ + 3 * gg ‖x - nA‖) * u x ^ 2 + 20.016 * u x ^ 2
  linear_combination G/2+u x^2*K+(18-2/‖x-nB‖-12/‖x-nA‖)*u x^2*e
 simp (disch:=fun_prop) only [integral_add] at H
 --> H : (((((∫ (a_1 : Space), gradSq a a_1 / 2) + ∫ (a_1 : Space), -12 / ‖a_1 - nA‖ * a a_1 ^ 2) + ∫ (a_1 : Space), 18 * a a_1 ^ 2) + ∫ (a : Space), gradSq b a / 2) + ∫ (a : Space), -2 * (1 / ‖a - nB‖ * b a ^ 2)) + ∫ (a : Space), 2 * b a ^ 2 ≤ ((∫ (a : Space), gradSq u a / 2) + ∫ (a : Space), vv a * u a ^ 2) + ∫ (a : Space), 20.016 * u a ^ 2
 simp only [integral_const_mul,integral_div] at H
 --> H : ((((∫ (a_1 : Space), gradSq a a_1) / 2 + …) + 18 * ∫ (a_1 : Space), a a_1 ^ 2) + (∫ (a : Space), gradSq b a) / 2 + -2 * ∫ (a : Space), 1 / ‖a - nB‖ * b a ^ 2) + 2 * ∫ (a : Space), b a ^ 2 ≤ ((∫ (a : Space), gradSq u a) / 2 + ∫ (a : Space), vv a * u a ^ 2) + 20.016 * ∫ (a : Space), u a ^ 2
 rw [form₁_self (by fun_prop) ha.trial] at A
 --> A : … ≤ (∫ (x : Space), gradSq a x) / 2 + ∫ (x : Space), -12 / ‖x - nA‖ * a x ^ 2
 have e (x): ph x*u x=Real.exp (-12*‖x-nA‖)*a x := by simp only [ph,ea,mul_assoc]
 simp only [form₁_self w hu.trial,e]
 --> ⊢ -20.016 * ∫ (x : Space), u x ^ 2 ≤ ((∫ (x : Space), gradSq u x) / 2 + ∫ (x : Space), vv x * u x ^ 2) + 3 * 12 ^ 5 / (8 * Real.pi) * (∫ (x : Space), Real.exp (-12 * ‖x - nA‖) * a x) ^ 2
 linarith
lemma cl (x): CC x^2≤1 := by unfold CC; /-> ⊢ co (‖x - nA‖ ^ 2) ^ 2 ≤ 1 -/ nlinarith [cs ‖x-nA‖]
lemma rp: Rapid ph := by
 have h: Rapid fun x:Space => Real.exp (-12*‖x-nA‖) := by fun_prop (disch:=positivity)
 refine ⟨h.1.mul sc.1.continuous.measurable,fun n => (h.2 n).imp fun C H x => le_trans ?_ (H x)⟩
 --> n : ℕ;  C : ℝ;  H : ∀ (x : Space), (1 + ‖x‖) ^ n * |Real.exp (-12 * ‖x - nA‖)| ≤ C;  x : Space
 --> ⊢ (1 + ‖x‖) ^ n * |ph x| ≤ (1 + ‖x‖) ^ n * |Real.exp (-12 * ‖x - nA‖)|
 rw [ph,abs_mul]
 --> ⊢ (1 + ‖x‖) ^ n * (|Real.exp (-12 * ‖x - nA‖)| * |CC x|) ≤ (1 + ‖x‖) ^ n * |Real.exp (-12 * ‖x - nA‖)|
 exact mul_le_mul_of_nonneg_left (mul_le_of_le_one_right (abs_nonneg _) ((sq_le_one_iff_abs_le_one _).1 (cl x))) (by positivity)
lemma np: 12^3/Real.pi*∫ x,ph x^2≤1 := by
 have m: (0,0,0)∈hydrogenShells 1 := by simp [hydrogenShells]
 have z: (0:ℝ)<12 := by norm_num
 have h := hydrogenState_orthonormal z m m
 --> h : ∫ (x : Space), hydrogenState 12 (0, 0, 0) x * hydrogenState 12 (0, 0, 0) x = if (0, 0, 0) = (0, 0, 0) then 1 else 0
 rw [if_pos rfl,←integral_sub_right_eq_self _ nA] at h
 --> h : ∫ (x : Space), hydrogenState 12 (0, 0, 0) (x - nA) * hydrogenState 12 (0, 0, 0) (x - nA) ∂volume = 1
 simp only [hydrogenState_zero z] at h
 --> h : ∫ (x : Space), √(12 ^ 3 / Real.pi) * Real.exp (-12 * ‖x - nA‖) * (√(12 ^ 3 / Real.pi) * Real.exp (-12 * ‖x - nA‖)) ∂volume = 1
 rw [←integral_const_mul]
 --> ⊢ ∫ (a : Space), 12 ^ 3 / Real.pi * ph a ^ 2 ≤ 1
 have := rp
 --> this : Rapid ph
 refine (integral_mono (by fun_prop) (by fun_prop (disch:=positivity)) fun x => ?_).trans_eq h
 --> x : Space
 --> ⊢ 12 ^ 3 / Real.pi * ph x ^ 2 ≤ √(12 ^ 3 / Real.pi) * Real.exp (-12 * ‖x - nA‖) * (√(12 ^ 3 / Real.pi) * Real.exp (-12 * ‖x - nA‖))
 simp only [←sq,ph,mul_pow]
 --> ⊢ 12 ^ 3 / Real.pi * (Real.exp (-12 * ‖x - nA‖) ^ 2 * CC x ^ 2) ≤ √(12 ^ 3 / Real.pi) ^ 2 * Real.exp (-12 * ‖x - nA‖) ^ 2
 rw [Real.sq_sqrt (by positivity),←mul_assoc]
 --> ⊢ 12 ^ 3 / Real.pi * Real.exp (-12 * ‖x - nA‖) ^ 2 * CC x ^ 2 ≤ 12 ^ 3 / Real.pi * Real.exp (-12 * ‖x - nA‖) ^ 2
 exact mul_le_of_le_one_right (by positivity) (cl x)
lemma low: Claim (-169.6025) := by
 have R := regular_molecule 4 2 nuclei
 --> R : Regular (molecule 4 2 nuclei)
 refine R.le_groundEnergy_iff.2 fun u hu P => ?_
 --> u : (Fin 4 → Space) → ℝ;  hu : Test u;  P : (molecule 4 2 nuclei).Allowed u
 --> ⊢ -169.6025 * ∫ (x : Fin 4 → Space), u x ^ 2 ≤ (molecule 4 2 nuclei).energy u
 have w := wv
 --> w : Weight vv
 have W := R.weight
 --> W : Weight (molecule 4 2 nuclei).potential
 have F (s) := filling_squares (t:={()}) (w:=fun _ => 3*12^5/(8*Real.pi)) (f:=fun _ => ph) (e:= -20.016) (up:=2) s (by norm_num) P hu wv (fun _ _ => rp) (fun _ _ => by positivity) (by simpa only [Finset.sum_singleton] using ob)
 --> F : ∀ (s : ℕ), (↑(spinCount 4 2 s) * -20.016 - ∑ a ∈ {()}, 3 * 12 ^ 5 / (8 * Real.pi) * ∫ (y : Space), ph y ^ 2) * ∫ (x : Config 4), u x ^ 2 ≤ ∑ i with spin 2 i = s, ((∫ (x : Config 4), gradSqOf i u x) / 2 + ∫ (x : Config 4), vv (x i) * u x ^ 2)
 have A := add_spins (F 0) (F 1)
 --> A : ((↑(spinCount 4 2 0) * -20.016 - ∑ a ∈ {()}, 3 * 12 ^ 5 / (8 * Real.pi) * ∫ (y : Space), ph y ^ 2) * ∫ (x : Config 4), u x ^ 2) + (↑(spinCount 4 2 1) * -20.016 - ∑ a ∈ {()}, 3 * 12 ^ 5 / (8 * Real.pi) * ∫ (y : Space), ph y ^ 2) * ∫ (x : Config 4), u x ^ 2 ≤ ∑ i, ((∫ (x : Config 4), gradSqOf i u x) / 2 + ∫ (x : Config 4), vv (x i) * u x ^ 2)
 have I (i:Fin 4): Integrable fun x => vv (x i)*u x^2 := by unfold vv gg; /-> ⊢ Integrable (fun x => (-12 / ‖x i - nA‖ + -2 / ‖x i - nB‖ + 3 * max (0.784 - 0.614656 * ‖x i - nA‖) (-0.784)) * u x ^ 2) volume -/ fun_prop
 have J := integrable_finsetSum Finset.univ fun i _ => I i
 --> J : Integrable (fun a => ∑ i, vv (a i) * u a ^ 2) volume
 have H: ∫ x,(∑ i,vv (x i)*u x^2+240/13*u x^2)≤∫ x,(molecule 4 2 nuclei).potential x*u x^2 := by
  refine integral_mono_ae (J.add (by fun_prop)) (by fun_prop) ?_
  --> ⊢ (fun x => …) ≤ᵐ[volume] fun x => …
  filter_upwards [ae_distinct] with x h
  --> x : Fin 4 → Space;  h : ∀ (i j : Fin 4), i ≠ j → x i ≠ x j
  --> ⊢ ∑ i, vv (x i) * u x ^ 2 + 240 / 13 * u x ^ 2 ≤ (molecule 4 2 nuclei).potential x * u x ^ 2
  rw [←Finset.sum_mul,←add_mul]
  --> ⊢ (∑ i, vv (x i) + 240 / 13) * u x ^ 2 ≤ (molecule 4 2 nuclei).potential x * u x ^ 2
  refine mul_le_mul_of_nonneg_right ?_ (sq_nonneg _)
  --> ⊢ ∑ i, vv (x i) + 240 / 13 ≤ (molecule 4 2 nuclei).potential x
  have g (i j) (n:i≠j) := gp ‖x i-nA‖ ‖x j-nA‖ ‖x i-x j‖ (norm_nonneg _) (norm_nonneg _) (norm_sub_pos_iff.2 (h i j n)) (by simpa using norm_sub_le (x i-nA) (x j-nA))
  --> g : ∀ (i j : Fin 4), i ≠ j → gg ‖x i - nA‖ + gg ‖x j - nA‖ ≤ 1 / ‖x i - x j‖
  rw [show nuclei=[(12,nA),(2,nB)] from rfl]
  --> ⊢ ∑ i, vv (x i) + 240 / 13 ≤ (molecule 4 2 [(12, nA), (2, nB)]).potential x
  simp [molecule,coulomb,nuclearRepulsion,nAB,Fin.sum_univ_four,vv,show Finset.Iio (0:Fin 4)=∅ by decide,show Finset.Iio (1:Fin 4)={0} by decide,show Finset.Iio (2:Fin 4)={0,1} by decide,show Finset.Iio (3:Fin 4)={0,1,2} by decide]
  linear_combination g 1 0 (by decide)+g 2 0 (by decide)+g 2 1 (by decide)+g 3 0 (by decide)+g 3 1 (by decide)+g 3 2 (by decide)
 rw [integral_add J (by fun_prop),integral_finsetSum _ fun i _ => I i,integral_const_mul] at H
 --> H : (∑ i, ∫ (a : Fin 4 → Space), vv (a i) * u a ^ 2) + 240 / 13 * ∫ (a : Fin 4 → Space), u a ^ 2 ≤ …
 rw [energy_eq W hu.trial]
 --> ⊢ … ≤ ∑ i, (∫ (x : Config 4), gradSqOf i u x) / (2 * (molecule 4 2 nuclei).mass i) + ∫ (x : Fin 4 → Space), (molecule 4 2 nuclei).potential x * u x ^ 2
 simp only [show ∀ i,(molecule 4 2 nuclei).mass i=1 from fun _ => rfl,mul_one]
 --> ⊢ … ≤ ∑ x, (∫ (x_1 : Config 4), gradSqOf x u x_1) / 2 + …
 simp only [Finset.sum_singleton,Finset.sum_add_distrib,show spinCount 4 2 0=2 from rfl,show spinCount 4 2 1=2 from rfl,Nat.cast_ofNat] at A
 --> A : ((2 * -20.016 - …) * ∫ (x : Config 4), u x ^ 2) + (2 * -20.016 - …) * ∫ (x : Config 4), u x ^ 2 ≤ ∑ x, (∫ (x_1 : Config 4), gradSqOf x u x_1) / 2 + ∑ x, ∫ (x_1 : Config 4), vv (x_1 x) * u x_1 ^ 2
 have p: 0≤∫ x,u x^2 := by positivity
 linear_combination A+H+108*mul_le_mul_of_nonneg_right np p+(1/26000)*p
end
end

-- Module Up
def Up.Facts : Prop :=
  (∀ «n» : ℕ, «n» < (250 : ℕ) → (∀ «i» : ℕ, «i» < (4 : ℕ) → ((0 : ℝ) < (Numerics.«aa» «n» «i»)))) ∧
  ((∑ «a» ∈ Finset.range (250 : ℕ), (∑ «b» ∈ Finset.range (250 : ℕ), ((((4 : ℝ) * (Numerics.«cc» «a»)) * (Numerics.«cc» «b»)) * (∑ «p» ∈ Finset.range (4 : ℕ), ((Numerics.«qm_perm_sign» (4 : ℕ) (2 : ℕ) «p») * (Numerics.«elt» «a» «b» «p»)))))) < (0 : ℝ)) ∧
  True
section
section
open QM QM.ECG Numerics Finset
noncomputable def GG (a:ℕ) := gauss (square 4 (mA a)) (points 4 (mS a))
lemma elE (a b p) (A:(square 4 (mA a)).PosDef) (hB:(square 4 (mA b)).PosDef): elt a b p=form (molecule 4 2 nuclei) (GG a) (fun x => GG b (x∘(spinPerm 4 2 p).symm))+(∫ x,GG a x*GG b (x∘(spinPerm 4 2 p).symm))*149.9434 := by
 obtain ⟨P,e⟩ := permute_tables hB (spinPerm_val (up:=2) p) (mS b)
 --> P : (square 4 fun i j => mA b (qm_perm 4 2 p i) (qm_perm 4 2 p j)).PosDef
 --> e : ∀ (x : Fin 4 → Space), gauss (square 4 (mA b)) (points 4 (mS b)) (x ∘ ⇑(Equiv.symm (spinPerm 4 2 p))) = gauss (square 4 fun i j => mA b (qm_perm 4 2 p i) (qm_perm 4 2 p j)) (points 4 fun i => mS b (qm_perm 4 2 p i)) x
 simp only [GG,e]
 --> ⊢ elt a b p = (form (molecule 4 2 nuclei) (gauss (square 4 (mA a)) (points 4 (mS a))) fun x => gauss (square 4 fun i j => mA b (qm_perm 4 2 p i) (qm_perm 4 2 p j)) (points 4 fun i => mS b (qm_perm 4 2 p i)) x) + (∫ (x : Config 4), gauss (square 4 (mA a)) (points 4 (mS a)) x * gauss (square 4 fun i j => mA b (qm_perm 4 2 p i) (qm_perm 4 2 p j)) (points 4 fun i => mS b (qm_perm 4 2 p i)) x) * 149.9434
 rw [form_gauss (regular_molecule 4 2 nuclei).weight A P,integral_gauss_mul A P,avg_molecule (A.add P).inv,←mul_add]
 unfold elt
 extract_lets B t K0 K1 K2 K3 K4 m
 --> B t K0 K1 K2 K3 K4 m : ℕ → ℕ → ℝ  ⊢ (long)
 obtain ⟨h1,h2,h3,h4⟩ := of_tables A P (mS a) (fun i => mS b (qm_perm 4 2 p i)) K0 K4 m rfl rfl rfl
 --> h1 : (square 4 (mA a) + square 4 fun i j => mA b (qm_perm 4 2 p i) (qm_perm 4 2 p j))⁻¹ = square 4 K4
 --> h2 : centre (square 4 (mA a)) (square 4 fun i j => mA b (qm_perm 4 2 p i) (qm_perm 4 2 p j)) (points 4 (mS a)) (points 4 fun i => mS b (qm_perm 4 2 p i)) = points 4 m
 --> h3 : overlap (square 4 (mA a)) (square 4 fun i j => mA b (qm_perm 4 2 p i) (qm_perm 4 2 p j)) (points 4 (mS a)) (points 4 fun i => mS b (qm_perm 4 2 p i)) = Real.exp (∑ i ∈ range 4, ∑ k ∈ range 3, (mS a i k - mS b (qm_perm 4 2 p i) k) * ∑ j ∈ range 4, mA a i j * (m j k - mS a j k)) * √(Real.pi ^ 4 / ∏ k ∈ range 4, eliminate K0 k k k) ^ 3
 --> h4 : ∀ (i : Fin 4), kineticRatio (square 4 (mA a)) (square 4 fun i j => mA b (qm_perm 4 2 p i) (qm_perm 4 2 p j)) (points 4 (mS a)) (points 4 fun i => mS b (qm_perm 4 2 p i)) i = 3 * ∑ j ∈ range 4, mA a (↑i) j * ∑ l ∈ range 4, K4 j l * mA b (qm_perm 4 2 p ↑i) (qm_perm 4 2 p l) - 2 * ∑ k ∈ range 3, (∑ j ∈ range 4, mA a (↑i) j * (m j k - mS a j k)) ^ 2
 --> ⊢ (long)
 have r: nuclearRepulsion nuclei=240/13 := by
  rw [show nuclei=[(12,nA),(2,nB)] from rfl]; /-> ⊢ nuclearRepulsion [(12, nA), (2, nB)] = 240 / 13 -/ norm_num [nuclearRepulsion,nAB]
 have d: ∏ k∈range 4,eliminate K0 k k k=K0 0 0*K1 1 1*K2 2 2*K3 3 3 := by rw [prod_range,Fin.prod_univ_four]; /-> ⊢ eliminate K0 ↑0 ↑0 ↑0 * eliminate K0 ↑1 ↑1 ↑1 * eliminate K0 ↑2 ↑2 ↑2 * eliminate K0 ↑3 ↑3 ↑3 = K0 0 0 * K1 1 1 * K2 2 2 * K3 3 3 -/ rfl
 rw [h1,h2,h3,r,d]
 simp only [h4,molecule,div_one]
 refine congrArg₂ _ rfl (congrArg₂ _ (congrArg₂ _ (sum_range _) (congrArg₂ _ ?_ rfl)) rfl)
 rw [sum_range]
 refine sum_congr rfl fun i _ => congrArg₂ _ ?_ ?_
 --> i : Fin 4;  x✝ : i ∈ univ
 --> ⊢ ∑ j ∈ range ↑i, qm_avg_inv (K4 ↑i ↑i - K4 (↑i) j - K4 j ↑i + K4 j j) (∑ k ∈ range 3, (m (↑i) k - m j k) ^ 2) = ∑ j < i, qm_avg_inv (square 4 K4 i i - square 4 K4 i j - square 4 K4 j i + square 4 K4 j j) (‖points 4 m i - points 4 m j‖ ^ 2)
 · rw [←Nat.Iio_eq_range i.val,←Fin.map_valEmbedding_Iio,sum_map]
   --> ⊢ ∑ x < i, qm_avg_inv (K4 ↑i ↑i - K4 (↑i) (Fin.valEmbedding x) - K4 (Fin.valEmbedding x) ↑i + K4 (Fin.valEmbedding x) (Fin.valEmbedding x)) (∑ k ∈ range 3, (m (↑i) k - m (Fin.valEmbedding x) k) ^ 2) = …
   simp only [EuclideanSpace.real_norm_sq_eq,sum_range]; /-> ⊢ ∑ x < i, qm_avg_inv … (∑ i_1, (m ↑i ↑i_1 - m (Fin.valEmbedding x) ↑i_1) ^ 2) = ∑ x < i, qm_avg_inv (square 4 K4 i i - square 4 K4 i x - square 4 K4 x i + square 4 K4 x x) (∑ x_1, (points 4 m i - points 4 m x).ofLp x_1 ^ 2) -/ rfl
 --> i : Fin 4;  x✝ : i ∈ univ
 --> ⊢ ∑ c ∈ range 2, nZ c * qm_avg_inv (K4 ↑i ↑i) (∑ k ∈ range 3, (m (↑i) k - nX c k) ^ 2) = (List.map (fun n => n.1 * qm_avg_inv (square 4 K4 i i) (‖points 4 m i - n.2‖ ^ 2)) nuclei).sum
 · rw [show nuclei=nucleiOf 2 nZ nX from rfl,sum_nucleiOf]
   --> ⊢ … = ∑ a ∈ range 2, (nZ a, !₂[nX a 0, nX a 1, nX a 2]).1 * qm_avg_inv (square 4 K4 i i) (‖points 4 m i - (nZ a, !₂[nX a 0, nX a 1, nX a 2]).2‖ ^ 2)
   simp only [EuclideanSpace.real_norm_sq_eq,sum_range,Fin.sum_univ_three]; /-> ⊢ ∑ i_1, nZ ↑i_1 * qm_avg_inv (K4 ↑i ↑i) ((m ↑i ↑0 - nX ↑i_1 ↑0) ^ 2 + (m ↑i ↑1 - nX ↑i_1 ↑1) ^ 2 + (m ↑i ↑2 - nX ↑i_1 ↑2) ^ 2) = ∑ i_1, nZ ↑i_1 * qm_avg_inv (square 4 K4 i i) ((points 4 m i - !₂[nX (↑i_1) 0, nX (↑i_1) 1, nX (↑i_1) 2]).ofLp 0 ^ 2 + (points 4 m i - !₂[nX (↑i_1) 0, nX (↑i_1) 1, nX (↑i_1) 2]).ofLp 1 ^ 2 + (points 4 m i - !₂[nX (↑i_1) 0, nX (↑i_1) 1, nX (↑i_1) 2]).ofLp 2 ^ 2) -/ rfl
lemma upp (h:Up.Facts): quantity< -149.9434 := by
 have P (a) (ha:a∈range 250): (square 4 (mA a)).PosDef := by
  have : square 4 (mA a)=Matrix.diagonal fun i:Fin 4 => aa a i := by
   ext i j; /-> i j : Fin 4  ⊢ square 4 (mA a) i j = Matrix.diagonal (fun i => aa a ↑i) i j -/ simp [square,mA,Matrix.diagonal_apply,Fin.val_inj]
  rw [this]; /-> ⊢ (Matrix.diagonal fun i => aa a ↑i).PosDef -/ exact .diagonal fun i => h.1 a (by simpa using ha) i (by simp)
 have T (a ha): Trial (GG a) := trial_gauss (P a ha) _
 have U (a ha) := trial_antisym 2 (T a ha)
 --> U : ∀ a ∈ range 250, Trial (antisym 2 (GG a))
 have R := regular_molecule 4 2 nuclei
 --> R : Regular (molecule 4 2 nuclei)
 refine R.groundEnergy_lt (φ:=fun x => ∑ a∈range 250,cc a*antisym 2 (GG a) x) (Smoothable.admits (P:=Pauli 2) (by apply smoothable_pauli) (Trial.sum _ fun a ha => (U a ha).const_mul _) ?_) ?_
 --> ⊢ Pauli 2 fun x => ∑ a ∈ range 250, cc a * antisym 2 (GG a) x
 · intro i j n s x
   --> i j : Fin 4;  n : i ≠ j;  s : ↑i < 2 ↔ ↑j < 2;  x : Fin 4 → Space
   --> ⊢ (fun x => …) (x ∘ ⇑(Equiv.swap i j)) = -(fun x => ∑ a ∈ range 250, cc a * antisym 2 (GG a) x) x
   simp only [pauli_antisym 2 _ i j n s x,mul_neg,sum_neg_distrib]
 --> ⊢ ((molecule 4 2 nuclei).energy fun x => ∑ a ∈ range 250, cc a * antisym 2 (GG a) x) < -149.9434 * ∫ (x : Config 4), (∑ a ∈ range 250, cc a * antisym 2 (GG a) x) ^ 2
 simp only [sq]
 --> ⊢ … < -149.9434 * ∫ (x : Config 4), … * ∑ a ∈ range 250, cc a * antisym 2 (GG a) x
 rw [←form_self,form_sum_sum R.weight _ _ _ _ U U,integral_sum_mul_sum _ _ _ _ (fun a ha b hb => (U a ha).memLp.integrable_mul (U b hb).memLp),←sub_neg]
 --> ⊢ ∑ i ∈ range 250, ∑ j ∈ range 250, cc i * form (molecule 4 2 nuclei) (antisym 2 (GG i)) (antisym 2 (GG j)) * cc j - -149.9434 * ∑ i ∈ range 250, ∑ j ∈ range 250, (cc i * ∫ (x : Config 4), antisym 2 (GG i) x * antisym 2 (GG j) x) * cc j < 0
 refine lt_of_eq_of_lt ?_ h.2.1
 --> ⊢ … = ∑ a ∈ range 250, ∑ b ∈ range 250, 4 * cc a * cc b * ∑ p ∈ range 4, qm_perm_sign 4 2 p * elt a b p
 rw [mul_sum,←sum_sub_distrib]; refine sum_congr rfl fun a ha => ?_
 --> a : ℕ;  ha : a ∈ range 250
 --> ⊢ ∑ j ∈ range 250, cc a * form (molecule 4 2 nuclei) (antisym 2 (GG a)) (antisym 2 (GG j)) * cc j - -149.9434 * ∑ j ∈ range 250, (cc a * ∫ (x : Config 4), antisym 2 (GG a) x * antisym 2 (GG j) x) * cc j = …
 rw [mul_sum,←sum_sub_distrib]; refine sum_congr rfl fun b hb => ?_
 --> b : ℕ;  hb : b ∈ range 250
 --> ⊢ cc a * form (molecule 4 2 nuclei) (antisym 2 (GG a)) (antisym 2 (GG b)) * cc b - -149.9434 * ((cc a * ∫ (x : Config 4), antisym 2 (GG a) x * antisym 2 (GG b) x) * cc b) = …
 rw [form_antisym R.weight (fun _ _ => rfl) (fun _ _ => molecule_potential_comp _ _ _) (T a ha) (T b hb),integral_antisym (T a ha).memLp (T b hb).memLp]
 --> ⊢ cc a * (↑(qm_perms 4 2) * ∑ p ∈ range (qm_perms 4 2), qm_perm_sign 4 2 p * form (molecule 4 2 nuclei) (GG a) fun x => GG b (x ∘ ⇑(Equiv.symm (spinPerm 4 2 p)))) * cc b - -149.9434 * (cc a * (↑(qm_perms 4 2) * ∑ p ∈ range (qm_perms 4 2), qm_perm_sign 4 2 p * ∫ (x : Config 4), GG a x * GG b (x ∘ ⇑(Equiv.symm (spinPerm 4 2 p)))) * cc b) = …
 simp only [elE a b _ (P a ha) (P b hb),show qm_perms 4 2=4 by simp [qm_perms,qm_choices],sum_range_succ,sum_range_zero]
 push_cast; ring
end
end

-- Module Main
theorem Facts.Up (h : _root_.Facts) : Up.Facts :=
  ⟨h.1, h.2.1, trivial⟩
section
theorem main : Facts → Claim (-169.6025) ∧ ¬Claim (-149.9434) := fun h => ⟨low,not_le.2 (upp h.Up)⟩
end
```
